# Energy of the cluster He₂BH⁺: bounds proved in Lean

## Problem

I want rigorous lower and upper bounds on the ground-state energy of the cluster He₂BH⁺, in hartree. It has 9 electrons, whose total spin is free. The Hamiltonian is the nonrelativistic Coulomb one, with fixed point nuclei, and the energy includes their repulsion. The Lean file below gives their positions in bohr.

## Result

The exact value is between -38.8871 and -30.54526. The bounds differ by 21% of the size of the lower one.

## The claim in Lean 4

```lean
import Mathlib

open MeasureTheory

abbrev Space := EuclideanSpace ℝ (Fin 3)

/-- `N` quantum particles: their masses, their potential energy, and a condition on their wave function. -/
structure Particles (N : ℕ) where
  mass : Fin N → ℝ
  potential : (Fin N → Space) → ℝ
  Allowed : ((Fin N → Space) → ℝ) → Prop

def Particles.IsState {N : ℕ} (S : Particles N) (ψ : (Fin N → Space) → ℝ) : Prop :=
  ContDiff ℝ (⊤ : ℕ∞) ψ ∧ HasCompactSupport ψ ∧ S.Allowed ψ ∧ ∫ x, ψ x ^ 2 = 1

noncomputable def kinetic {N : ℕ} (mass : Fin N → ℝ) (ψ : (Fin N → Space) → ℝ)
    (x : Fin N → Space) : ℝ :=
  ∑ i, ∑ k, fderiv ℝ ψ x (Pi.single i (EuclideanSpace.single k 1)) ^ 2 / (2 * mass i)

noncomputable def Particles.energy {N : ℕ} (S : Particles N) (ψ : (Fin N → Space) → ℝ) : ℝ :=
  ∫ x, (kinetic S.mass ψ x + S.potential x * ψ x ^ 2)

noncomputable def Particles.groundEnergy {N : ℕ} (S : Particles N) : ℝ :=
  sInf (S.energy '' {ψ | S.IsState ψ})

/-- The Pauli principle for electrons, of which the first `up` have spin up and the rest spin down. -/
def Pauli {N : ℕ} (up : ℕ) (ψ : (Fin N → Space) → ℝ) : Prop :=
  ∀ i j : Fin N, i ≠ j → (i.val < up ↔ j.val < up) → ∀ x, ψ (x ∘ Equiv.swap i j) = -ψ x

/-- The Coulomb energy of electrons at `x`, among nuclei given as (charge, position). -/
noncomputable def coulomb {N : ℕ} (nuclei : List (ℝ × Space)) (x : Fin N → Space) : ℝ :=
  ∑ i, ((∑ j ∈ Finset.Iio i, 1 / ‖x i - x j‖) - (nuclei.map fun n => n.1 / ‖x i - n.2‖).sum)

/-- The Coulomb repulsion of the nuclei, with each pair counted once. -/
noncomputable def nuclearRepulsion : List (ℝ × Space) → ℝ
  | [] => 0
  | n :: rest => (rest.map fun m => n.1 * m.1 / ‖n.2 - m.2‖).sum + nuclearRepulsion rest

/-- `N` electrons, `up` of them with spin up, among fixed nuclei. -/
noncomputable def molecule (N up : ℕ) (nuclei : List (ℝ × Space)) : Particles N where
  mass _ := 1
  potential x := coulomb nuclei x + nuclearRepulsion nuclei
  Allowed := Pauli up

/-- The same particles, with a further condition on their wave function. -/
def Particles.restrict {N : ℕ} (S : Particles N) (P : ((Fin N → Space) → ℝ) → Prop) : Particles N :=
  { S with Allowed := fun ψ => S.Allowed ψ ∧ P ψ }

/-- The same particles, with `V` added to their potential energy. -/
def Particles.perturb {N : ℕ} (S : Particles N) (V : (Fin N → Space) → ℝ) : Particles N :=
  { S with potential := fun x => S.potential x + V x }

/-- The energy levels, by the min-max principle. They are counted from 0, with multiplicity. -/
noncomputable def Particles.level {N : ℕ} (S : Particles N) (k : ℕ) : ℝ :=
  sInf {E | ∃ ψ : Fin (k + 1) → (Fin N → Space) → ℝ, ∀ c : Fin (k + 1) → ℝ, ∑ a, c a ^ 2 = 1 →
    S.IsState (∑ a, c a • ψ a) ∧ S.energy (∑ a, c a • ψ a) ≤ E}

noncomputable def mean {N : ℕ} (f ψ : (Fin N → Space) → ℝ) : ℝ :=
  ∫ x, f x * ψ x ^ 2

/-- The value of `A` in the ground state, or its least value if there are several: the lower limit of
`A ψ` as the energy of `ψ` tends to the lowest. -/
noncomputable def Particles.groundValue {N : ℕ} (S : Particles N) (A : ((Fin N → Space) → ℝ) → ℝ) : ℝ :=
  sSup {a | ∃ ε > 0, ∀ ψ, S.IsState ψ → S.energy ψ ≤ S.groundEnergy + ε → a ≤ A ψ}

noncomputable def nuclei : List (ℝ × Space) :=
  [(5, !₂[0.412, -1.495, 0]), (1, !₂[-1.817, -2.013, 0]), (2, !₂[-0.061, 2.372, 2.634]),
   (2, !₂[-0.061, 2.372, -2.634])]

noncomputable def quantity : ℝ :=
  (molecule 9 5 nuclei).groundEnergy

def Claim (bound : ℝ) : Prop :=
  bound ≤ quantity
```

## Numerical facts

These assertions were checked in ball arithmetic. The proof assumes them, as the proposition `Facts` about exact real numbers, with their definitions in the namespace `Numerics`. A body of `...` stands for an array in the certificate.

```python
# Left out here: 77 repetitive lines, which define qm_gauss_derivative, qm_gauss_coefficient, qm_boys_down, qm_hermite_coulomb, qm_expansion, qm_product, qm_overlap, qm_slopes, qm_triple, ZZ, XX, nb and more.

@table(NB,NB)
def SS(p: Nat, q: Nat) -> Real:
    return prod(ov(p,q,k) for k in range(3))
@table(NB,NB,3)
def PC(p: Nat, q: Nat, k: Nat) -> Real:
    return (ex(p)*ce(p,k)+ex(q)*ce(q,k))/(ex(p)+ex(q))
@table(NB,NB)
def KK(p: Nat, q: Nat) -> Real:
    return prod(qm_product(ex(p),ce(p,k),0,ex(q),ce(q,k),0,0) for k in range(3))
def HH(p: Nat, q: Nat) -> Real:
    return sum(prod(qm_slopes(ex(p),ce(p,j),0,ex(q),ce(q,j),0) if j==k else ov(p,q,j) for j in range(3)) for k in range(3))/2-sum(ZZ(a)*(2*pi/(ex(p)+ex(q))*(KK(p,q)*boys(0,(ex(p)+ex(q))*sum((PC(p,q,k)-XX(a,k))**2 for k in range(3))))) for a in range(4))
def G0(p: Nat, q: Nat, s: Nat, t: Nat, u: Real, v: Real) -> Real:
    return 2*pi**2*sqrt(pi/(u+v))/(u*v)*(KK(p,q)*KK(s,t)*boys(0,u*v/(u+v)*sum((PC(p,q,k)-PC(s,t,k))**2 for k in range(3))))
@table(2,5,5)
def GW(s: Nat, i: Nat, j: Nat) -> Real:
    return sum(co(s,j,p)*sum(SS(p,q)*co(s,i,q) for q in range(NB)) for p in range(NB))-sum(GW(s,k,j)*GW(s,k,i)/GW(s,k,k) for k in range(i))
@table(2,5,NB)
def GU(s: Nat, i: Nat, p: Nat) -> Real:
    return (co(s,i,p)-sum(GW(s,k,i)/sqrt(GW(s,k,k))*GU(s,k,p) for k in range(i)))/sqrt(GW(s,i,i))
@table(2,NB,NB)
def DM(s: Nat, p: Nat, q: Nat) -> Real:
    return sum(GU(s,i,p)*GU(s,i,q) for i in range(5-s))
assert all(0<GW(s,i,i) for s in range(2) for i in range(5))
assert NR+sum((DM(0,p,q)+DM(1,p,q))*HH(p,q) for p in range(NB) for q in range(NB))+sum(((DM(0,p,q)+DM(1,p,q))*(DM(0,s,t)+DM(1,s,t))-DM(0,p,t)*DM(0,q,s)-DM(1,p,t)*DM(1,q,s))*G0(p,q,s,t,ex(p)+ex(q),ex(s)+ex(t)) for p in range(NB) for q in range(NB) for s in range(NB) for t in range(NB))/2 < -30.54526

def par(a: Nat, j: Nat) -> Real: ...
def ref(a: Nat, j: Nat) -> Real: ...
def ee() -> Real: ...
def PP(a: Nat, r: Real) -> Real:
    return par(a,1)*r**2+par(a,2)*(r**2)**2
def pp(a: Nat, r: Real) -> Real:
    return 1/(1+PP(a,r)**2)
def iv(a: Nat, r: Real) -> Real:
    return par(a,4)+r*(par(a,5)+r*(par(a,6)+r*(par(a,7)+r*par(a,8))))
def mom(a: Nat) -> Real:
    return par(a,4)+par(a,5)*3/(2*par(a,0))+par(a,6)*12/(2*par(a,0))**2+par(a,7)*60/(2*par(a,0))**3+par(a,8)*360/(2*par(a,0))**4
def dd(a: Nat) -> Real:
    return max(0,3*par(a,0)**2/8-1/mom(a))
def DD(a: Nat, l: Real, u: Real) -> Real:
    return pp(a,l)*(par(a,0)**2/8+1/iv(a,l)+2*u**2*pp(a,l)*(par(a,1)+2*par(a,2)*u**2)**2)

def rn(a: Nat, x: Real, y: Real, z: Real) -> Real:
    return sqrt((x-XX(a,0))**2+(y-XX(a,1))**2+(z-XX(a,2))**2)
def rq(a: Nat, x: Real, y: Real, z: Real) -> Real:
    return sqrt((x-ref(a,0))**2+(y-ref(a,1))**2+(z-ref(a,2))**2)
def ww(x: Real, y: Real, z: Real) -> Real:
    return 1/sum(par(a,9)/(1+par(a,10)*rn(a,x,y,z)**2)+par(a,11) for a in range(4))
def sf(m: Real, r: Real) -> Real:
    return erf(m*r)/r
def scr(x: Real, y: Real, z: Real, d: Real, w: Real) -> Real:
    return sum(ref(a,3)*sf(1/sqrt(w+ref(a,4)),rq(a,x,y,z)+d) for a in range(22))-1/sqrt(2*pi*w)
def walk(n: Nat,a: Nat,x: Real,y: Real,z: Real,d: Real,ml: Real,mh: Real,v: Real) -> Nat:
    r=rn(a,x,y,z)
    l=max(0,r-d)
    u=r+d
    pl=pp(a,u)
    c=ml*pl*par(a,0)-ZZ(a)
    w=v+c/(u if 0<c else l)-mh*DD(a,l,u)
    return ((0 if 0<w else 1) if n==0 else walk(n-1,a+1,x,y,z,d,ml*(1-pp(a,l)),mh*(1-pl),w)) if 0<c or d<r else 1
def tree(n: Nat, x: Real, y: Real, z: Real, h: Real) -> Nat:
    return 1 if n==0 else 0 if walk(3,0,x,y,z,1.7321*h,1,1,scr(x,y,z,1.7321*h,ww(x,y,z))-ee())==0 else sum(tree(n-1,x+(real(i)-0.5)*h,y+(real(j)-0.5)*h,z+(real(k)-0.5)*h,h/2) for i in range(2) for j in range(2) for k in range(2))
assert all(0<par(a,j) for a in range(4) for j in range(12))
assert all(0<ref(a,3) and 0<ref(a,4) for a in range(22))
assert ee()+0.1<=sum(-ZZ(a)/15-pp(a,15)*(par(a,0)**2/8+1/iv(a,15)+1) for a in range(4))
JJ=sum(ref(a,3)*(2*(1/sqrt(ref(a,4)+ref(b,4)))/sqrt(pi)*boys(0,(1/sqrt(ref(a,4)+ref(b,4)))**2*sum((ref(a,k)-ref(b,k))**2 for k in range(3))))*ref(b,3) for a in range(22) for b in range(22))/2
assert -38.8871<=9*ee()-JJ+NR-2*sum(dd(a) for a in range(4))
assert all(tree(22,(real(i)-31.5)*0.625,(real(j)-31.5)*0.625,(real(k)-31.5)*0.625,0.3125)==0 for i in range(64) for j in range(64) for k in range(64))
```

The certificate's arrays, by value or by size: par: 4 × 12; ref: 22 × 5; ex: 60; ce: 60 × 3; co: 2 × 5 × 60; nb = 60; ee = -1.6072.

## Proof

Comments that start with `-->` or `/->` are Lean's own output: what is new in the first goal and its hypotheses before the next tactic, apart from very long entries. In them, … is a subterm that hasn't changed since that goal or hypothesis was last shown.

```lean
-- Left out here: 1284 repetitive declarations (Config, unit, unitOf, …, bas).
section
open QM Numerics Finset
noncomputable section
theorem upperB (h:U.Facts) : quantity < -30.54526 := by
  obtain ⟨he,hw,hE,_⟩:=h
  --> he : ∀ p < NB, 0 < ex p;  hw : ∀ s < 2, ∀ i < 5, 0 < GW s i i
  --> hE : NR + ∑ p ∈ range NB, ∑ q ∈ range NB, (DM 0 p q + DM 1 p q) * HH p q + (∑ p ∈ range NB, ∑ q ∈ range NB, ∑ s ∈ range NB, ∑ t ∈ range NB, ((DM 0 p q + DM 1 p q) * (DM 0 s t + DM 1 s t) - DM 0 p t * DM 0 q s - DM 1 p t * DM 1 q s) * G0 p q s t (ex p + ex q) (ex s + ex t)) / 2 < -30.54526
  --> right✝ : True
  have hb:∀p<NB,Trial (bas p):=fun p hp=>by have:=he p hp; unfold bas; /-> p : ℕ;  hp : p < NB;  this : 0 < ex p  ⊢ Trial (gto (ex p) !₂[ce p 0, ce p 1, ce p 2] fun x => 0) -/ fun_prop (disch:=assumption)
  have ho (s) (hs:s<2):Orbitals (5-s) (combine NB bas (GU s)):=by
    apply orbitals_of_gramSchmidt hb SS (co s) (GW s)
    --> ⊢ ∀ p < NB, ∀ q < NB, ∫ (y : Space), bas p y * bas q y = SS p q
    · intro p hp q hq
      --> p : ℕ;  hp : p < NB;  q : ℕ;  hq : q < NB
      unfold bas
      --> ⊢ ∫ (y : Space), gto (ex p) !₂[ce p 0, ce p 1, ce p 2] (fun x => 0) y * gto (ex q) !₂[ce q 0, ce q 1, ce q 2] (fun x => 0) y = SS p q
      rw [gto_overlap (add_pos (he p hp) (he q hq))]
      --> ⊢ ∏ k, qm_overlap (ex p) (!₂[ce p 0, ce p 1, ce p 2].ofLp k) 0 (ex q) (!₂[ce q 0, ce q 1, ce q 2].ofLp k) 0 = SS p q
      simp [SS,ov,prod_range_succ,Fin.prod_univ_three]
    --> ⊢ ∀ j < 5 - s, ∀ i ≤ j, GW s i j = ∑ p ∈ range NB, co s j p * ∑ q ∈ range NB, SS p q * co s i q - ∑ k ∈ range i, GW s k j * GW s k i / GW s k k
    · intro j _ i _; rw [GW]; try simp only [Finset.sum_range]
    --> ⊢ ∀ (i p : ℕ), GU s i p = (co s i p - ∑ k ∈ range i, GW s k i / √(GW s k k) * GU s k p) / √(GW s i i)
    · intro i p; rw [GU]; try simp only [Finset.sum_range]
    --> ⊢ ∀ i < 5 - s, 0 < GW s i i
    · intro i hi; /-> i : ℕ;  hi : i < 5 - s -/ exact hw s hs i (by omega)
  have a:Orbitals 5 _:=ho 0 (by omega)
  --> a : Orbitals 5 (combine NB bas (GU 0))
  have b:Orbitals 4 _:=ho 1 (by omega)
  --> b : Orbitals 4 (combine NB bas (GU 1))
  obtain ⟨t,p,n⟩:=occupy_spec (N:=9) a b rfl
  --> t : Trial (occupy 9 5 (combine NB bas (GU 0)) (combine NB bas (GU 1)))
  --> p : Pauli 5 (occupy 9 5 (combine NB bas (GU 0)) (combine NB bas (GU 1)))
  --> n : ∫ (x : Config 9), occupy 9 5 (combine NB bas (GU 0)) (combine NB bas (GU 1)) x ^ 2 = 1
  apply (regular_molecule 9 5 nuclei).groundEnergy_lt ((smoothable_pauli 5).admits t p)
  --> ⊢ (molecule 9 5 nuclei).energy (occupy 9 5 (combine NB bas (GU 0)) (combine NB bas (GU 1))) < -30.54526 * ∫ (x : Config 9), occupy 9 5 (combine NB bas (GU 0)) (combine NB bas (GU 1)) x ^ 2
  rw [n,mul_one,←form_self,(elements_molecule 9 5 nuclei).density hb (P:=DM 0) (Q:=DM 1) a b rfl (fun _ _=>rfl) (fun _ _=>rfl),nr_eq]
  --> ⊢ NR + ∑ p ∈ range NB, ∑ q ∈ range NB, (DM 0 p q + DM 1 p q) * form₁ (fun y => -(List.map (fun n => n.1 / ‖y - n.2‖) nuclei).sum) (bas p) (bas q) + (∑ p ∈ range NB, ∑ q ∈ range NB, ∑ r ∈ range NB, ∑ s ∈ range NB, ((DM 0 p q + DM 1 p q) * (DM 0 r s + DM 1 r s) - DM 0 p s * DM 0 q r - DM 1 p s * DM 1 q r) * ∫ (y : Space) (z : Space), (bas p * bas q) y * (bas r * bas s) z / ‖y - z‖) / 2 < -30.54526
  refine lt_of_eq_of_lt ?_ hE
  --> ⊢ … = NR + ∑ p ∈ range NB, ∑ q ∈ range NB, (DM 0 p q + DM 1 p q) * HH p q + (∑ p ∈ range NB, ∑ q ∈ range NB, ∑ s ∈ range NB, ∑ t ∈ range NB, ((DM 0 p q + DM 1 p q) * (DM 0 s t + DM 1 s t) - DM 0 p t * DM 0 q s - DM 1 p t * DM 1 q s) * G0 p q s t (ex p + ex q) (ex s + ex t)) / 2
  refine congrArg₂ (fun a b:ℝ=>NR+a+b/2) ?_ ?_
  --> ⊢ ∑ p ∈ range NB, ∑ q ∈ range NB, (DM 0 p q + DM 1 p q) * form₁ (fun y => -(List.map (fun n => n.1 / ‖y - n.2‖) nuclei).sum) (bas p) (bas q) = ∑ p ∈ range NB, ∑ q ∈ range NB, (DM 0 p q + DM 1 p q) * HH p q
  · refine sum_congr rfl fun p hp=>sum_congr rfl fun q hq=>congrArg _ ?_
    --> p : ℕ;  hp : p ∈ range NB;  q : ℕ;  hq : q ∈ range NB
    --> ⊢ form₁ (fun y => -(List.map (fun n => n.1 / ‖y - n.2‖) nuclei).sum) (bas p) (bas q) = HH p q
    rw [mem_range] at hp hq
    --> hp : p < NB;  hq : q < NB
    have h1:=hb p hp
    --> h1 : Trial (bas p)
    have h2:=hb q hq
    --> h2 : Trial (bas q)
    have h:=add_pos (he p hp) (he q hq)
    --> h : 0 < ex p + ex q
    have e (y:Space): -(nuclei.map fun n=>n.1/‖y-n.2‖).sum*(bas p y*bas q y)= -∑a∈range 4,ZZ a*(1/‖y-!₂[XX a 0,XX a 1,XX a 2]‖*(bas p y*bas q y)):=by
      rw [nuc_eq,sum_nucleiOf,neg_mul,sum_mul]; congr 1; /-> ⊢ ∑ i ∈ range 4, (ZZ i, !₂[XX i 0, XX i 1, XX i 2]).1 / ‖y - (ZZ i, !₂[XX i 0, XX i 1, XX i 2]).2‖ * (bas p y * bas q y) = … -/ exact sum_congr rfl fun _ _=>by ring
    simp only [form₁,e]
    --> ⊢ ∫ (x : Space), ∑ k, pd (unit k) (bas p) x * pd (unit k) (bas q) x / 2 + -∑ a ∈ range 4, ZZ a * (1 / ‖x - !₂[XX a 0, XX a 1, XX a 2]‖ * (bas p x * bas q x)) = HH p q
    rw [integral_add (by fun_prop) (by fun_prop),integral_neg,integral_finsetSum _ (by intros;fun_prop),integral_finsetSum _ (by intros;/-> a✝ : i✝ ∈ range 4  ⊢ Integrable (fun a => ZZ i✝ * (1 / ‖a - !₂[XX i✝ 0, XX i✝ 1, XX i✝ 2]‖ * (bas p a * bas q a))) volume -/ fun_prop)]
    --> ⊢ (∑ i, ∫ (a : Space), pd (unit i) (bas p) a * pd (unit i) (bas q) a / 2) + -∑ i ∈ range 4, ∫ (a : Space), ZZ i * (1 / ‖a - !₂[XX i 0, XX i 1, XX i 2]‖ * (bas p a * bas q a)) = HH p q
    simp only [integral_div,integral_const_mul,bas,gto_slopes h,gto_coulomb h]
    rw [HH,sub_eq_add_neg,←sum_div]
    refine congrArg₂ (fun a b:ℝ=>a/2+b) ?_ ?_
    --> ⊢ (∑ i, ∏ x, if x = i then qm_slopes (ex p) (![ce p 0, ce p 1, ce p 2] x) 0 (ex q) (![ce q 0, ce q 1, ce q 2] x) 0 else qm_overlap (ex p) (![ce p 0, ce p 1, ce p 2] x) 0 (ex q) (![ce q 0, ce q 1, ce q 2] x) 0) = ∑ k ∈ range 3, ∏ j ∈ range 3, if j = k then qm_slopes (ex p) (ce p j) 0 (ex q) (ce q j) 0 else ov p q j
    · simp [sum_range_succ,prod_range_succ,Fin.sum_univ_three,Fin.prod_univ_three,ov]
    · congr 1
      refine sum_congr rfl fun a _=>?_
      --> a : ℕ;  x✝ : a ∈ range 4
      --> ⊢ ZZ a * (2 * Real.pi / (ex p + ex q) * hermiteSum (ex p) !₂[ce p 0, ce p 1, ce p 2] (fun x => 0) (ex q) !₂[ce q 0, ce q 1, ce q 2] (fun x => 0) fun t => hermiteCoulomb 0 (ex p + ex q) t (productCentre (ex p) !₂[ce p 0, ce p 1, ce p 2] (ex q) !₂[ce q 0, ce q 1, ce q 2] - !₂[XX a 0, XX a 1, XX a 2])) = ZZ a * (2 * Real.pi / (ex p + ex q) * (KK p q * boys 0 ((ex p + ex q) * ∑ k ∈ range 3, (PC p q k - XX a k) ^ 2)))
      simp [hermiteSum,hermiteCoulomb_zero,KK,PC,productCentre,sum_range_succ,prod_range_succ,mul_assoc]
  --> ⊢ ∑ p ∈ range NB, … = ∑ p ∈ range NB, …
  · refine sum_congr rfl fun p hp=>sum_congr rfl fun q hq=>sum_congr rfl fun r hr=>sum_congr rfl fun s hs=>congrArg _ ?_
    --> p : ℕ;  hp : p ∈ range NB;  q : ℕ;  hq : q ∈ range NB;  r : ℕ;  hr : r ∈ range NB;  s : ℕ
    --> hs : s ∈ range NB  ⊢ … = G0 p q r s (ex p + ex q) (ex r + ex s)
    rw [mem_range] at hp hq hr hs
    --> hp : p < NB;  hq : q < NB;  hr : r < NB;  hs : s < NB
    simp only [Pi.mul_apply,bas]
    --> ⊢ ∫ (y : Space) (z : Space), gto (ex p) !₂[ce p 0, ce p 1, ce p 2] (fun x => 0) y * gto (ex q) !₂[ce q 0, ce q 1, ce q 2] (fun x => 0) y * (gto (ex r) !₂[ce r 0, ce r 1, ce r 2] (fun x => 0) z * gto (ex s) !₂[ce s 0, ce s 1, ce s 2] (fun x => 0) z) / ‖y - z‖ = …
    rw [gto_repulsion (add_pos (he p hp) (he q hq)) (add_pos (he r hr) (he s hs))]
    simp [G0,hermiteSum,hermiteCoulomb_zero,KK,PC,productCentre,sum_range_succ,prod_range_succ,mul_assoc]
end
end

-- Module B
section
open QM Numerics Finset
noncomputable section
def XN (a:ℕ):Space:=!₂[XX a 0,XX a 1,XX a 2]
def Good (a:ℕ):Prop:=∀j<12,0<par a j
macro "pars " h:term:tactic=>`(tactic|(have:=$h 0 (by omega);have:=$h 1 (by omega);have:=$h 2 (by omega);have:=$h 4 (by omega);have:=$h 5 (by omega);have:=$h 6 (by omega);have:=$h 7 (by omega);have:=$h 8 (by omega)))
def po (a:ℕ) (x:Space):=PP a ‖x-XN a‖
def ch (a:ℕ) (x:Space):=(√(1+po a x^2))⁻¹
def et (a:ℕ) (x:Space):=po a x*ch a x
@[fun_prop] lemma po_s (a):ContDiff ℝ (⊤:ℕ∞) (po a):=by
  have h:ContDiff ℝ (⊤:ℕ∞) fun x:Space=>‖x-XN a‖^2:=(contDiff_id.sub contDiff_const).norm_sq ℝ
  exact (contDiff_const.mul h).add (contDiff_const.mul (h.pow 2))
lemma ch_s (a):ContDiff ℝ (⊤:ℕ∞) (ch a):=
  ((contDiff_const.add ((po_s a).pow 2)).sqrt (fun x=>by positivity)).inv (fun x=>by positivity)
@[fun_prop] lemma po_t (a):Tempered (po a):=by unfold po PP;/-> ⊢ Tempered fun x => par a 1 * ‖x - XN a‖ ^ 2 + par a 2 * (‖x - XN a‖ ^ 2) ^ 2 -/ fun_prop
@[fun_prop] lemma ch_t (a):Tempered (ch a):=
  (Tempered.sqrt (f:=fun x=>1+po a x^2) (by fun_prop) one_pos (fun x=>by nlinarith)).inv one_pos (fun x=>Real.one_le_sqrt.2 (by nlinarith))
@[fun_prop] lemma et_t (a):Tempered (et a):=by unfold et;/-> ⊢ Tempered fun x => po a x * ch a x -/ fun_prop
lemma ch2 (a x):ch a x^2=pp a ‖x-XN a‖:=by
  rw [ch,inv_pow,Real.sq_sqrt (by positivity)];/-> ⊢ (1 + po a x ^ 2)⁻¹ = pp a ‖x - XN a‖ -/ simp [pp,po]
lemma et2 (a x):et a x^2=1-pp a ‖x-XN a‖:=by
  rw [et,mul_pow,ch2,pp,po];field_simp;/-> ⊢ PP a ‖x - XN a‖ ^ 2 = 1 + PP a ‖x - XN a‖ ^ 2 - 1 -/ ring
lemma pp0 (a r):0 ≤ pp a r:=by unfold pp;/-> ⊢ 0 ≤ 1 / (1 + PP a r ^ 2) -/ positivity
lemma pp1 (a r):pp a r ≤ 1:=by unfold pp;/-> ⊢ 1 / (1 + PP a r ^ 2) ≤ 1 -/ exact div_le_one_of_le₀ (by nlinarith) (by positivity)
def vv (a:ℕ) (x:Space):=(iv a ‖x-XN a‖)⁻¹
lemma vv_t {a} (h:Good a):Tempered (vv a):=by
  pars h
  --> this✝⁷ : 0 < par a 0;  this✝⁶ : 0 < par a 1;  this✝⁵ : 0 < par a 2;  this✝⁴ : 0 < par a 4
  --> this✝³ : 0 < par a 5;  this✝² : 0 < par a 6;  this✝¹ : 0 < par a 7;  this✝ : 0 < par a 8
  exact Tempered.inv (a:=par a 4) (by unfold iv;fun_prop) ‹_› fun x=>le_add_of_nonneg_right (by positivity)
def im (a:ℕ) (x:Space):=2*‖x-XN a‖^2*(ch a x^2)^2*(par a 1+2*par a 2*‖x-XN a‖^2)^2
@[fun_prop] lemma im_t (a):Tempered (im a):=by unfold im;/-> ⊢ Tempered fun x => 2 * ‖x - XN a‖ ^ 2 * (ch a x ^ 2) ^ 2 * (par a 1 + 2 * par a 2 * ‖x - XN a‖ ^ 2) ^ 2 -/ fun_prop
lemma imsP (a) {u:Space → ℝ} (hu:Test u) (x):gradSq (fun x=>ch a x*u x) x+gradSq (fun x=>et a x*u x) x=gradSq u x+2*im a x*u x^2:=by
  have dp:DifferentiableAt ℝ (po a) x:=(po_s a).differentiable (by simp) x
  have du:DifferentiableAt ℝ u x:=hu.smooth.differentiable (by simp) x
  have dc:DifferentiableAt ℝ (ch a) x:=(ch_s a).differentiable (by simp) x
  have de:DifferentiableAt ℝ (et a) x:=dp.mul dc
  have c (y):Real.cos (Real.arctan (po a y))=ch a y:=by simp [Real.cos_arctan,ch]
  have s (y):Real.sin (Real.arctan (po a y))=et a y:=by rw [Real.sin_arctan];/-> ⊢ po a y / √(1 + po a y ^ 2) = et a y -/ rfl
  have q:1/(1+po a x^2)=ch a x^2:=by rw [ch2];/-> ⊢ 1 / (1 + po a x ^ 2) = pp a ‖x - XN a‖ -/ rfl
  have C (v):=pd_comp (v:=v) (Real.hasDerivAt_arctan (po a x)).cos dp
  --> C : ∀ (v : Space), pd v (fun y => Real.cos (Real.arctan (po a y))) x = -Real.sin (Real.arctan (po a x)) * (1 / (1 + po a x ^ 2)) * pd v (po a) x
  have S (v):=pd_comp (v:=v) (Real.hasDerivAt_arctan (po a x)).sin dp
  --> S : ∀ (v : Space), pd v (fun y => Real.sin (Real.arctan (po a y))) x = Real.cos (Real.arctan (po a x)) * (1 / (1 + po a x ^ 2)) * pd v (po a) x
  simp only [c,s,q] at C S
  --> C : ∀ (v : Space), pd v (fun y => ch a y) x = -et a x * ch a x ^ 2 * pd v (po a) x
  --> S : ∀ (v : Space), pd v (fun y => et a y) x = ch a x * ch a x ^ 2 * pd v (po a) x
  have P (k):pd (unit k) (po a) x=(par a 1+2*par a 2*‖x-XN a‖^2)*(2*(x k-XN a k)):=by
    have i:=hasDerivAt_id' (‖x-XN a‖^2)
    --> i : HasDerivAt (fun x => x) 1 (‖x - XN a‖ ^ 2)
    refine (pd_comp (v:=unit k) (f:=fun x:Space=>‖x-XN a‖^2) ((i.const_mul (par a 1)).add ((i.pow 2).const_mul (par a 2))) ((differentiableAt_id.sub_const _).norm_sq ℝ)).trans ?_
    --> ⊢ (par a 1 * 1 + par a 2 * (↑2 * (‖x - XN a‖ ^ 2) ^ (2 - 1) * 1)) * pd (unit k) (fun x => ‖x - XN a‖ ^ 2) x = …
    rw [pd_norm_sq];push_cast;/-> ⊢ (par a 1 * 1 + par a 2 * (2 * (‖x - XN a‖ ^ 2) ^ 1 * 1)) * (2 * (x.ofLp k - (XN a).ofLp k)) = … -/ ring
  have e:ch a x^2+et a x^2=1:=by rw [ch2,et2];/-> ⊢ pp a ‖x - XN a‖ + (1 - pp a ‖x - XN a‖) = 1 -/ ring
  have n:‖x-XN a‖^2=∑k,(x k-XN a k)^2:=by simp [EuclideanSpace.norm_sq_eq]
  simp only [gradSq,pd_mul dc du,pd_mul de du,C,S,P,im]
  generalize par a 1+2*par a 2*‖x-XN a‖^2=g
  --> g : ℝ
  --> ⊢ ∑ x_1, (-et a x * ch a x ^ 2 * (g * (2 * (x.ofLp x_1 - (XN a).ofLp x_1))) * u x + ch a x * pd (unit x_1) u x) ^ 2 + ∑ x_1, (ch a x * ch a x ^ 2 * (g * (2 * (x.ofLp x_1 - (XN a).ofLp x_1))) * u x + et a x * pd (unit x_1) u x) ^ 2 = ∑ k, pd (unit k) u x ^ 2 + 2 * (2 * ‖x - XN a‖ ^ 2 * (ch a x ^ 2) ^ 2 * g ^ 2) * u x ^ 2
  rw [n]
  --> ⊢ … = ∑ k, pd (unit k) u x ^ 2 + 2 * ((2 * ∑ k, (x.ofLp k - (XN a).ofLp k) ^ 2) * (ch a x ^ 2) ^ 2 * g ^ 2) * u x ^ 2
  refine Eq.trans ?_ ((congrArg (·*_) e).trans (one_mul _))
  --> ⊢ … = (ch a x ^ 2 + et a x ^ 2) * (∑ k, pd (unit k) u x ^ 2 + …)
  simp only [Fin.sum_univ_three];ring
def ff (a:ℕ) (x:Space):=√(par a 0^3/Real.pi)*Real.exp (-par a 0*‖x-XN a‖)
lemma ff_t {a} (h:Good a):Trial (ff a):=by pars h;unfold ff;/-> this✝⁷ : 0 < par a 0;  this✝⁶ : 0 < par a 1;  this✝⁵ : 0 < par a 2;  this✝⁴ : 0 < par a 4;  this✝³ : 0 < par a 5;  this✝² : 0 < par a 6;  this✝¹ : 0 < par a 7;  this✝ : 0 < par a 8  ⊢ Trial fun x => √(par a 0 ^ 3 / Real.pi) * Real.exp (-par a 0 * ‖x - XN a‖) -/ fun_prop (disch:=positivity)
lemma fm {a} (h:Good a) (n:ℕ):∫x,‖x-XN a‖^n*ff a x^2=(n+2).factorial/2/(2*par a 0)^n:=by
  pars h
  --> this✝⁷ : 0 < par a 0;  this✝⁶ : 0 < par a 1;  this✝⁵ : 0 < par a 2;  this✝⁴ : 0 < par a 4
  --> this✝³ : 0 < par a 5;  this✝² : 0 < par a 6;  this✝¹ : 0 < par a 7;  this✝ : 0 < par a 8
  unfold ff
  --> ⊢ ∫ (x : Space), ‖x - XN a‖ ^ n * (√(par a 0 ^ 3 / Real.pi) * Real.exp (-par a 0 * ‖x - XN a‖)) ^ 2 = …
  rw [integral_sub_right_eq_self (fun x:Space=>‖x‖^n*(√(par a 0^3/Real.pi)*Real.exp (-par a 0*‖x‖))^2),integral_fun_norm_addHaar volume (fun r=>r^n*(√(par a 0^3/Real.pi)*Real.exp (-par a 0*r))^2)]
  --> ⊢ Module.finrank ℝ Space • volume.real (Metric.ball 0 1) • ∫ (y : ℝ) in Set.Ioi 0, y ^ (Module.finrank ℝ Space - 1) • (y ^ n * (√(par a 0 ^ 3 / Real.pi) * Real.exp (-par a 0 * y)) ^ 2) = …
  have g:=Real.integral_rpow_mul_exp_neg_mul_Ioi (a:=(n+2:ℕ)+1) (r:=2*par a 0) (by positivity) (by positivity)
  --> g : ∫ (t : ℝ) in Set.Ioi 0, t ^ (↑(n + 2) + 1 - 1) * Real.exp (-(2 * par a 0 * t)) = (1 / (2 * par a 0)) ^ (↑(n + 2) + 1) * Real.Gamma (↑(n + 2) + 1)
  rw [Real.Gamma_nat_eq_factorial,Real.rpow_add_one (by positivity)] at g
  --> g : … = (1 / (2 * par a 0)) ^ ↑(n + 2) * (1 / (2 * par a 0)) * ↑(n + 2).factorial
  simp only [add_sub_cancel_right,Real.rpow_natCast] at g
  --> g : ∫ (t : ℝ) in Set.Ioi 0, t ^ (n + 2) * Real.exp (-(2 * par a 0 * t)) = (1 / (2 * par a 0)) ^ (n + 2) * (1 / (2 * par a 0)) * ↑(n + 2).factorial
  have e (r:ℝ):r^2*(r^n*(√(par a 0^3/Real.pi)*Real.exp (-par a 0*r))^2)=par a 0^3/Real.pi*(r^(n+2)*Real.exp (-(2*par a 0*r))):=by
    rw [mul_pow,Real.sq_sqrt (by positivity),←Real.exp_nat_mul];push_cast;/-> ⊢ r ^ 2 * (r ^ n * (par a 0 ^ 3 / Real.pi * Real.exp (2 * (-par a 0 * r)))) = … -/ ring_nf
  simp only [finrank_euclideanSpace_fin,Nat.reduceSub,smul_eq_mul,e,integral_const_mul,g,Measure.real,EuclideanSpace.volume_ball_fin_three,ENNReal.ofReal_one,one_pow,one_mul,nsmul_eq_mul,div_pow]
  --> ⊢ ↑3 * ((ENNReal.ofReal (Real.pi * 4 / 3)).toReal * (par a 0 ^ 3 / Real.pi * (1 / (2 * par a 0) ^ (n + 2) * (1 / (2 * par a 0)) * ↑(n + 2).factorial))) = …
  rw [ENNReal.toReal_ofReal (by positivity)];field_simp;push_cast;/-> ⊢ 3 * 4 * par a 0 ^ 2 * (par a 0 * 2) ^ n = 3 * (par a 0 * 2) ^ (n + 2) -/ ring
lemma baz {a} (h:Good a) {u:Space → ℝ} (hu:Test u):1/mom a*(∫x,ff a x*u x)^2 ≤ ∫x,vv a x*u x^2:=by
  pars h
  --> this✝⁷ : 0 < par a 0;  this✝⁶ : 0 < par a 1;  this✝⁵ : 0 < par a 2;  this✝⁴ : 0 < par a 4
  --> this✝³ : 0 < par a 5;  this✝² : 0 < par a 6;  this✝¹ : 0 < par a 7;  this✝ : 0 < par a 8
  have f:=ff_t h
  --> f : Trial (ff a)
  have v:=vv_t h
  --> v : Tempered (vv a)
  have m:∫x,iv a ‖x-XN a‖*ff a x^2=mom a:=by
    have e (x):iv a ‖x-XN a‖*ff a x^2=∑j∈range 5,par a (4+j)*(‖x-XN a‖^j*ff a x^2):=by simp [sum_range_succ,iv];/-> ⊢ (par a 4 + ‖x - XN a‖ * (par a 5 + ‖x - XN a‖ * (par a 6 + ‖x - XN a‖ * (par a 7 + ‖x - XN a‖ * par a 8)))) * ff a x ^ 2 = par a 4 * ff a x ^ 2 + par a 5 * (‖x - XN a‖ * ff a x ^ 2) + par a 6 * (‖x - XN a‖ ^ 2 * ff a x ^ 2) + par a 7 * (‖x - XN a‖ ^ 3 * ff a x ^ 2) + par a 8 * (‖x - XN a‖ ^ 4 * ff a x ^ 2) -/ ring
    simp only [e]
    --> ⊢ ∫ (x : Space), ∑ j ∈ range 5, par a (4 + j) * (‖x - XN a‖ ^ j * ff a x ^ 2) = mom a
    rw [integral_finsetSum _ (by intros;/-> a✝ : i✝ ∈ range 5  ⊢ Integrable (fun x => par a (4 + i✝) * (‖x - XN a‖ ^ i✝ * ff a x ^ 2)) volume -/ fun_prop)]
    --> ⊢ ∑ i ∈ range 5, ∫ (a_1 : Space), par a (4 + i) * (‖a_1 - XN a‖ ^ i * ff a a_1 ^ 2) = mom a
    simp only [integral_const_mul,fm h]
    --> ⊢ ∑ x ∈ range 5, par a (4 + x) * (↑(x + 2).factorial / 2 / (2 * par a 0) ^ x) = mom a
    norm_num [sum_range_succ,mom,Nat.factorial];/-> ⊢ par a 4 + par a 5 * (3 / (2 * par a 0)) + par a 6 * (12 / (2 * par a 0) ^ 2) + par a 7 * (60 / (2 * par a 0) ^ 3) + par a 8 * (360 / (2 * par a 0) ^ 4) = par a 4 + par a 5 * 3 / (2 * par a 0) + par a 6 * 12 / (2 * par a 0) ^ 2 + par a 7 * 60 / (2 * par a 0) ^ 3 + par a 8 * 360 / (2 * par a 0) ^ 4 -/ ring
  have m0:0 < mom a:=by unfold mom;/-> ⊢ 0 < par a 4 + par a 5 * 3 / (2 * par a 0) + par a 6 * 12 / (2 * par a 0) ^ 2 + par a 7 * 60 / (2 * par a 0) ^ 3 + par a 8 * 360 / (2 * par a 0) ^ 4 -/ positivity
  have k (t:ℝ):∫x,(2*t*(ff a x*u x)-t^2*(iv a ‖x-XN a‖*ff a x^2)) ≤ ∫x,vv a x*u x^2:=by
    refine integral_mono (by unfold iv;fun_prop) (by fun_prop) fun x=>?_
    --> x : Space  ⊢ 2 * t * (ff a x * u x) - t ^ 2 * (iv a ‖x - XN a‖ * ff a x ^ 2) ≤ vv a x * u x ^ 2
    simp only [vv]
    --> ⊢ 2 * t * (ff a x * u x) - t ^ 2 * (iv a ‖x - XN a‖ * ff a x ^ 2) ≤ (iv a ‖x - XN a‖)⁻¹ * u x ^ 2
    rw [le_inv_mul_iff₀ (by unfold iv;/-> ⊢ 0 < par a 4 + ‖x - XN a‖ * (par a 5 + ‖x - XN a‖ * (par a 6 + ‖x - XN a‖ * (par a 7 + ‖x - XN a‖ * par a 8))) -/ positivity)]
    --> ⊢ iv a ‖x - XN a‖ * (2 * t * (ff a x * u x) - t ^ 2 * (iv a ‖x - XN a‖ * ff a x ^ 2)) ≤ u x ^ 2
    nlinarith only [sq_nonneg (u x-t*iv a ‖x-XN a‖*ff a x)]
  refine le_trans (le_of_eq ?_) (k ((∫x,ff a x*u x)/mom a))
  --> ⊢ … = ∫ (x : Space), 2 * ((∫ (x : Space), ff a x * u x) / mom a) * (ff a x * u x) - ((∫ (x : Space), ff a x * u x) / mom a) ^ 2 * (iv a ‖x - XN a‖ * ff a x ^ 2)
  rw [integral_sub (by fun_prop) (by unfold iv;fun_prop),integral_const_mul,integral_const_mul,m];field_simp;/-> ⊢ (∫ (x : Space), ff a x * u x) ^ 2 = (∫ (x : Space), ff a x * u x) ^ 2 * (2 - 1) -/ ring
lemma tmulS {f u:Space → ℝ} (h:ContDiff ℝ (⊤:ℕ∞) f) (hu:Test u):Test fun x=>f x*u x:=⟨h.mul hu.smooth,hu.compact.mul_left⟩
def wa (a:ℕ) (x:Space):=par a 0/‖x-XN a‖*ch a x^2-(ch a x^2*(par a 0^2/8+vv a x)+im a x)
lemma wa_w {a} (h:Good a):Weight (wa a):=by have:=vv_t h;unfold wa;/-> this : Tempered (vv a)  ⊢ Weight fun x => par a 0 / ‖x - XN a‖ * ch a x ^ 2 - (ch a x ^ 2 * (par a 0 ^ 2 / 8 + vv a x) + im a x) -/ fun_prop
def TT (u:Space → ℝ):=∫x,gradSq u x/2
lemma stepB {a} (h:Good a) {u:Space → ℝ} (hu:Test u):(∫x,wa a x*u x^2)+TT (fun x=>et a x*u x) ≤ TT u+dd a*(∫x,ff a x*(ch a x*u x))^2:=by
  have z:=h 0 (by omega)
  --> z : 0 < par a 0
  have c:=tmulS (ch_s a) hu
  --> c : Test fun x => ch a x * u x
  have e:Test fun x=>et a x*u x:=tmulS ((po_s a).mul (ch_s a)) hu
  have v:=vv_t h
  --> v : Tempered (vv a)
  have w:=wa_w h
  --> w : Weight (wa a)
  have g:=hydrogen_gap z (XN a) c
  --> g : (-par a 0 ^ 2 / 8 * ∫ (x : Space), (ch a x * u x) ^ 2) - 3 * par a 0 ^ 5 / (8 * Real.pi) * (∫ (x : Space), Real.exp (-par a 0 * ‖x - XN a‖) * (ch a x * u x)) ^ 2 ≤ form₁ (fun x => -par a 0 / ‖x - XN a‖) (fun x => ch a x * u x) fun x => ch a x * u x
  rw [form₁_self (by fun_prop) c.trial] at g
  --> g : … ≤ (∫ (x : Space), gradSq (fun x => ch a x * u x) x) / 2 + ∫ (x : Space), -par a 0 / ‖x - XN a‖ * (ch a x * u x) ^ 2
  have b:=baz h c
  --> b : 1 / mom a * (∫ (x : Space), ff a x * (ch a x * u x)) ^ 2 ≤ ∫ (x : Space), vv a x * (ch a x * u x) ^ 2
  have I {f:Space → ℝ} (hf:Test f):Integrable fun x=>gradSq f x/2:=by unfold gradSq;/-> ⊢ Integrable (fun x => (∑ k, pd (unit k) f x ^ 2) / 2) volume -/ fun_prop
  have k:∫x,(wa a x*u x^2+ -par a 0/‖x-XN a‖*(ch a x*u x)^2+par a 0^2/8*(ch a x*u x)^2+vv a x*(ch a x*u x)^2)=∫x,(gradSq u x/2-gradSq (fun x=>ch a x*u x) x/2-gradSq (fun x=>et a x*u x) x/2):=by
    congr 1;ext x;unfold wa;/-> x : Space  ⊢ (par a 0 / ‖x - XN a‖ * ch a x ^ 2 - (ch a x ^ 2 * (par a 0 ^ 2 / 8 + vv a x) + im a x)) * u x ^ 2 + … + … + vv a x * (ch a x * u x) ^ 2 = … -/ linear_combination (imsP a hu x)/2
  rw [integral_sub (by exact (I hu).sub (I c)) (I e),integral_sub (I hu) (I c)] at k
  --> k : … = ((∫ (a : Space), gradSq u a / 2) - ∫ (a_1 : Space), gradSq (fun x => ch a x * u x) a_1 / 2) - ∫ (a_1 : Space), gradSq (fun x => et a x * u x) a_1 / 2
  iterate 3 rw [integral_add (by fun_prop) (by fun_prop)] at k
  --> k : (((∫ (a_1 : Space), wa a a_1 * u a_1 ^ 2) + ∫ (a_1 : Space), -par a 0 / ‖a_1 - XN a‖ * (ch a a_1 * u a_1) ^ 2) + ∫ (a_1 : Space), par a 0 ^ 2 / 8 * (ch a a_1 * u a_1) ^ 2) + ∫ (a_1 : Space), vv a a_1 * (ch a a_1 * u a_1) ^ 2 = …
  have q:(∫x,ff a x*(ch a x*u x))^2=par a 0^3/Real.pi*(∫x,Real.exp (-par a 0*‖x-XN a‖)*(ch a x*u x))^2:=by
    simp only [ff,mul_assoc,integral_const_mul];/-> ⊢ (√(par a 0 ^ 3 / Real.pi) * ∫ (a_1 : Space), Real.exp (-par a 0 * ‖a_1 - XN a‖) * (ch a a_1 * u a_1)) ^ 2 = … -/ rw [mul_pow,Real.sq_sqrt (by positivity)]
  have d:=mul_le_mul_of_nonneg_right (show 3*par a 0^2/8-1/mom a ≤ dd a from le_max_right _ _) (sq_nonneg (∫x,ff a x*(ch a x*u x)))
  --> d : (3 * par a 0 ^ 2 / 8 - 1 / mom a) * (∫ (x : Space), ff a x * (ch a x * u x)) ^ 2 ≤ dd a * (∫ (x : Space), ff a x * (ch a x * u x)) ^ 2
  simp only [TT,integral_div,integral_const_mul] at k ⊢
  --> k : (… + par a 0 ^ 2 / 8 * ∫ (a_1 : Space), (ch a a_1 * u a_1) ^ 2) + … = (∫ (a : Space), gradSq u a) / 2 - (∫ (a_1 : Space), gradSq (fun x => ch a x * u x) a_1) / 2 - (∫ (a_1 : Space), gradSq (fun x => et a x * u x) a_1) / 2
  --> ⊢ (∫ (x : Space), wa a x * u x ^ 2) + (∫ (a_1 : Space), gradSq (fun x => et a x * u x) a_1) / 2 ≤ (∫ (a : Space), gradSq u a) / 2 + …
  linear_combination g+b+k+d-3*par a 0^2/8*q
def MM (n:ℕ) (x:Space):=∏a∈range n,et a x
lemma MMs (n x):MM (n+1) x=et n x*MM n x:=by simp [MM,prod_range_succ,mul_comm]
@[fun_prop] lemma MM_t (n):Tempered (MM n):=by
  induction n with
  --> ⊢ Tempered (MM 0)
  | zero=>unfold MM;simp only [prod_range_zero];/-> ⊢ Tempered fun x => 1 -/ fun_prop
  --> h : Tempered (MM n)  ⊢ Tempered (MM (n + 1))
  | succ n h=>rw [funext (MMs n)];/-> ⊢ Tempered fun x => et n x * MM n x -/ fun_prop
lemma MM1 (n x):MM n x^2 ≤ 1:=by
  rw [MM,←prod_pow];/-> ⊢ ∏ x_1 ∈ range n, et x_1 x ^ 2 ≤ 1 -/ exact prod_le_one (fun _ _=>sq_nonneg _) fun a _=>by rw [et2];/-> a : ℕ;  x✝ : a ∈ range n  ⊢ 1 - pp a ‖x - XN a‖ ≤ 1 -/ linarith [pp0 a ‖x-XN a‖]
def WW (x:Space):=∑a∈range 4,wa a x*MM a x^2
lemma WW_w (h:∀a<4,Good a):Weight WW:=by
  have:=wa_w (h 0 (by omega));have:=wa_w (h 1 (by omega));have:=wa_w (h 2 (by omega));have:=wa_w (h 3 (by omega))
  --> this✝² : Weight (wa 0);  this✝¹ : Weight (wa 1);  this✝ : Weight (wa 2);  this : Weight (wa 3)
  unfold WW;simp only [sum_range_succ,sum_range_zero];/-> ⊢ Weight fun x => 0 + wa 0 x * MM 0 x ^ 2 + wa 1 x * MM 1 x ^ 2 + wa 2 x * MM 2 x ^ 2 + wa 3 x * MM 3 x ^ 2 -/ fun_prop
lemma oneB (h:∀a<4,Good a) (u:Space → ℝ) (hu:Test u):0*(∫x,u x^2) ≤ form₁ (fun x=>-WW x) u u+∑a∈range 4,dd a*(∫x,(ff a x*ch a x*MM a x)*u x)^2:=by
  have t (n):Test fun x=>MM n x*u x:=by
    induction n with
    --> ⊢ Test fun x => MM 0 x * u x
    | zero=>simpa [MM] using hu
    --> h : Test fun x => MM n x * u x  ⊢ Test fun x => MM (n + 1) x * u x
    | succ n h=>simpa only [MMs,et,mul_assoc] using tmulS ((po_s n).mul (ch_s n)) h
  have k:=sum_le_sum fun a (ha:a∈range 4)=>stepB (h a (mem_range.1 ha)) (t a)
  --> k : ∑ i ∈ range 4, ((∫ (x : Space), wa i x * (MM i x * u x) ^ 2) + TT fun x => et i x * (MM i x * u x)) ≤ ∑ i ∈ range 4, ((TT fun x => MM i x * u x) + dd i * (∫ (x : Space), ff i x * (ch i x * (MM i x * u x))) ^ 2)
  have e:∫x,WW x*u x^2=∑a∈range 4,∫x,wa a x*(MM a x*u x)^2:=by
    rw [←integral_finsetSum _ (fun a ha=>by have:=wa_w (h a (mem_range.1 ha));/-> a : ℕ;  ha : a ∈ range 4;  this : Weight (wa a)  ⊢ Integrable (fun x => wa a x * (MM a x * u x) ^ 2) volume -/ fun_prop)]
    --> ⊢ ∫ (x : Space), WW x * u x ^ 2 = ∫ (a : Space), ∑ i ∈ range 4, wa i a * (MM i a * u a) ^ 2
    simp only [WW,sum_mul,mul_pow,mul_assoc]
  have s:=sum_range_sub (fun n=>TT fun x=>MM n x*u x) 4
  --> s : ∑ i ∈ range 4, ((TT fun x => MM (i + 1) x * u x) - TT fun x => MM i x * u x) = (TT fun x => MM 4 x * u x) - TT fun x => MM 0 x * u x
  have z:TT (fun x=>MM 0 x*u x)=(∫x,gradSq u x)/2:=by simp [MM,TT,integral_div]
  have p:0 ≤ TT (fun x=>MM 4 x*u x):=integral_nonneg fun x=>by unfold gradSq;/-> x : Space  ⊢ 0 x ≤ (∑ k, pd (unit k) (fun x => MM 4 x * u x) x ^ 2) / 2 -/ positivity
  conv_lhs at s=>simp only [MMs,mul_assoc,sum_sub_distrib]
  --> s : ((∑ x ∈ range 4, TT fun x_1 => et x x_1 * (MM x x_1 * u x_1)) - ∑ x ∈ range 4, TT fun x_1 => MM x x_1 * u x_1) = …
  have w:=WW_w h
  --> w : Weight WW
  rw [form₁_self (by fun_prop) hu.trial]
  --> ⊢ 0 * ∫ (x : Space), u x ^ 2 ≤ ((∫ (x : Space), gradSq u x) / 2 + ∫ (x : Space), -WW x * u x ^ 2) + …
  simp only [sum_add_distrib,neg_mul,integral_neg,mul_assoc] at k ⊢
  --> k : ((∑ x ∈ range 4, ∫ (x_1 : Space), wa x x_1 * (MM x x_1 * u x_1) ^ 2) + ∑ x ∈ range 4, TT fun x_1 => et x x_1 * (MM x x_1 * u x_1)) ≤ (∑ x ∈ range 4, TT fun x_1 => MM x x_1 * u x_1) + ∑ x ∈ range 4, dd x * (∫ (x_1 : Space), ff x x_1 * (ch x x_1 * (MM x x_1 * u x_1))) ^ 2
  --> ⊢ 0 * ∫ (x : Space), u x ^ 2 ≤ ((∫ (x : Space), gradSq u x) / 2 + -∫ (a : Space), WW a * u a ^ 2) + ∑ x ∈ range 4, dd x * (∫ (x_1 : Space), ff x x_1 * (ch x x_1 * (MM x x_1 * u x_1))) ^ 2
  linarith
end
end

-- Module C
def C.Facts : Prop :=
  (∀ «a» : ℕ, «a» < (4 : ℕ) → (∀ «j» : ℕ, «j» < (12 : ℕ) → ((0 : ℝ) < (Numerics.«par» «a» «j»)))) ∧
  (∀ «a» : ℕ, «a» < (22 : ℕ) → (((0 : ℝ) < (Numerics.«ref» «a» (3 : ℕ))) ∧ ((0 : ℝ) < (Numerics.«ref» «a» (4 : ℕ))))) ∧
  (((Numerics.«ee») + (0.1 : ℝ)) ≤ (∑ «a» ∈ Finset.range … (the rest restates the numerics in Lean)
section
open QM Numerics Finset
noncomputable section
lemma ppA {a} (h:Good a) {l r:ℝ} (h0:0 ≤ l) (hl:l ≤ r):pp a r ≤ pp a l:=by pars h;unfold pp PP;/-> this✝⁷ : 0 < par a 0;  this✝⁶ : 0 < par a 1;  this✝⁵ : 0 < par a 2;  this✝⁴ : 0 < par a 4;  this✝³ : 0 < par a 5;  this✝² : 0 < par a 6;  this✝¹ : 0 < par a 7;  this✝ : 0 < par a 8  ⊢ 1 / (1 + (par a 1 * r ^ 2 + par a 2 * (r ^ 2) ^ 2) ^ 2) ≤ 1 / (1 + (par a 1 * l ^ 2 + par a 2 * (l ^ 2) ^ 2) ^ 2) -/ gcongr
lemma ivA {a} (h:Good a) {l r:ℝ} (h0:0 ≤ l) (hl:l ≤ r):1/iv a r ≤ 1/iv a l:=by
  pars h;have:=h0.trans hl;unfold iv;/-> this✝⁷ : 0 < par a 0;  this✝⁶ : 0 < par a 1;  this✝⁵ : 0 < par a 2;  this✝⁴ : 0 < par a 4;  this✝³ : 0 < par a 5;  this✝² : 0 < par a 6;  this✝¹ : 0 < par a 7;  this✝ : 0 < par a 8;  this : 0 ≤ r  ⊢ 1 / (par a 4 + r * (par a 5 + r * (par a 6 + r * (par a 7 + r * par a 8)))) ≤ 1 / (par a 4 + l * (par a 5 + l * (par a 6 + l * (par a 7 + l * par a 8)))) -/ gcongr
def tm (a:ℕ) (p:Space):=wa a p*MM a p^2-ZZ a/‖p-XN a‖
lemma tmE (a p):tm a p=(MM a p^2*pp a ‖p-XN a‖*par a 0-ZZ a)/‖p-XN a‖-MM a p^2*DD a ‖p-XN a‖ ‖p-XN a‖:=by
  simp only [tm,wa,im,vv,DD,ch2];/-> ⊢ (par a 0 / ‖p - XN a‖ * pp a ‖p - XN a‖ - (pp a ‖p - XN a‖ * (par a 0 ^ 2 / 8 + (iv a ‖p - XN a‖)⁻¹) + 2 * ‖p - XN a‖ ^ 2 * pp a ‖p - XN a‖ ^ 2 * (par a 1 + 2 * par a 2 * ‖p - XN a‖ ^ 2) ^ 2)) * MM a p ^ 2 - ZZ a / ‖p - XN a‖ = … - MM a p ^ 2 * (pp a ‖p - XN a‖ * (par a 0 ^ 2 / 8 + 1 / iv a ‖p - XN a‖ + 2 * ‖p - XN a‖ ^ 2 * pp a ‖p - XN a‖ * (par a 1 + 2 * par a 2 * ‖p - XN a‖ ^ 2) ^ 2)) -/ ring
lemma rnE (a x y z):rn a x y z=‖!₂[x,y,z]-XN a‖:=by simp [rn,XN,EuclideanSpace.norm_eq,Fin.sum_univ_three]
def XQ (a:ℕ):Space:=!₂[ref a 0,ref a 1,ref a 2]
lemma rqE (a x y z):rq a x y z=‖!₂[x,y,z]-XQ a‖:=by simp [rq,XQ,EuclideanSpace.norm_eq,Fin.sum_univ_three]
lemma cell1 {a} (h:Good a) {p:Space} {x y z d ml mh:ℝ} (hp:p≠XN a) (hd:‖p-!₂[x,y,z]‖ ≤ d) (h1:ml ≤ MM a p^2) (h2:MM a p^2 ≤ mh):
    let r:=rn a x y z;let l:=max 0 (r-d);let u:=r+d;let c:=ml*pp a u*par a 0-ZZ a
    (0<c∨d<r) → c/(if 0<c then u else l)-mh*DD a l u ≤ tm a p ∧ ml*(1-pp a l) ≤ MM (a+1) p^2 ∧ MM (a+1) p^2 ≤ mh*(1-pp a u):=by
  intro r l u c g
  --> r l u c : ℝ;  g : 0 < c ∨ d < r
  pars h
  --> this✝⁷ : 0 < par a 0;  this✝⁶ : 0 < par a 1;  this✝⁵ : 0 < par a 2;  this✝⁴ : 0 < par a 4
  --> this✝³ : 0 < par a 5;  this✝² : 0 < par a 6;  this✝¹ : 0 < par a 7;  this✝ : 0 < par a 8
  have t:=abs_norm_sub_norm_le (p-XN a) (!₂[x,y,z]-XN a)
  --> t : |‖p - XN a‖ - ‖!₂[x, y, z] - XN a‖| ≤ ‖p - XN a - (!₂[x, y, z] - XN a)‖
  rw [sub_sub_sub_cancel_right,←rnE,abs_le] at t
  --> t : -‖p - !₂[x, y, z]‖ ≤ ‖p - XN a‖ - rn a x y z ∧ ‖p - XN a‖ - rn a x y z ≤ ‖p - !₂[x, y, z]‖
  have R0:0<‖p-XN a‖:=norm_pos_iff.2 (sub_ne_zero.2 hp)
  rw [tmE,MMs,mul_pow,et2,mul_comm (1-_)]
  --> ⊢ … ≤ (MM a p ^ 2 * pp a ‖p - XN a‖ * par a 0 - ZZ a) / ‖p - XN a‖ - MM a p ^ 2 * DD a ‖p - XN a‖ ‖p - XN a‖ ∧ ml * (1 - pp a l) ≤ MM a p ^ 2 * (1 - pp a ‖p - XN a‖) ∧ MM a p ^ 2 * (1 - pp a ‖p - XN a‖) ≤ mh * (1 - pp a u)
  generalize ‖p-XN a‖=R at *
  --> R : ℝ;  t : -‖p - !₂[x, y, z]‖ ≤ R - rn a x y z ∧ R - rn a x y z ≤ ‖p - !₂[x, y, z]‖;  R0 : 0 < R
  --> ⊢ … ≤ (MM a p ^ 2 * pp a R * par a 0 - ZZ a) / R - MM a p ^ 2 * DD a R R ∧ ml * (1 - pp a l) ≤ MM a p ^ 2 * (1 - pp a R) ∧ MM a p ^ 2 * (1 - pp a R) ≤ mh * (1 - pp a u)
  have l0:0 ≤ l:=le_max_left _ _
  have lR:l ≤ R:=max_le R0.le (by dsimp [r];/-> ⊢ rn a x y z - d ≤ R -/ linarith [t.1])
  have Ru:R ≤ u:=by dsimp [u,r];/-> ⊢ R ≤ rn a x y z + d -/ linarith [t.2]
  have p1:=ppA h l0 lR
  --> p1 : pp a R ≤ pp a l
  have p2:=ppA h R0.le Ru
  --> p2 : pp a u ≤ pp a R
  have:=pp0 a u;have:=pp0 a R;have:=pp0 a l
  --> this✝¹ : 0 ≤ pp a u;  this✝ : 0 ≤ pp a R;  this : 0 ≤ pp a l
  have m0:0 ≤ mh:=(sq_nonneg _).trans h2
  refine ⟨sub_le_sub ?_ (mul_le_mul h2 ?_ (by unfold DD iv;positivity) m0),mul_le_mul h1 (by linarith) (sub_nonneg.2 (pp1 _ _)) (sq_nonneg _),mul_le_mul h2 (by linarith) (sub_nonneg.2 (pp1 _ _)) m0⟩
  --> ⊢ (c / if 0 < c then u else l) ≤ (MM a p ^ 2 * pp a R * par a 0 - ZZ a) / R
  · trans c/R
    --> ⊢ (c / if 0 < c then u else l) ≤ c / R
    · split_ifs with k
      --> k : 0 < c  ⊢ c / u ≤ c / R
      · gcongr
      --> k : ¬0 < c  ⊢ c / l ≤ c / R
      · have:0<l:=lt_max_of_lt_right (sub_pos.2 (g.resolve_left k))
        rw [div_le_div_iff₀ this R0];/-> ⊢ c * R ≤ c * l -/ exact mul_le_mul_of_nonpos_left lR (not_lt.1 k)
    --> ⊢ c / R ≤ (MM a p ^ 2 * pp a R * par a 0 - ZZ a) / R
    · dsimp only [c];/-> ⊢ (ml * pp a u * par a 0 - ZZ a) / R ≤ (MM a p ^ 2 * pp a R * par a 0 - ZZ a) / R -/ gcongr
  --> ⊢ DD a R R ≤ DD a l u
  · unfold DD iv;/-> ⊢ pp a R * (par a 0 ^ 2 / 8 + 1 / (par a 4 + R * (par a 5 + R * (par a 6 + R * (par a 7 + R * par a 8)))) + 2 * R ^ 2 * pp a R * (par a 1 + 2 * par a 2 * R ^ 2) ^ 2) ≤ pp a l * (par a 0 ^ 2 / 8 + 1 / (par a 4 + l * (par a 5 + l * (par a 6 + l * (par a 7 + l * par a 8)))) + 2 * u ^ 2 * pp a l * (par a 1 + 2 * par a 2 * u ^ 2) ^ 2) -/ gcongr
lemma walkB (h:∀a<4,Good a) {p:Space} {x y z d:ℝ} (hp:∀a,p≠XN a) (hd:‖p-!₂[x,y,z]‖ ≤ d) (n:ℕ):∀a ml mh v,a+n<4 → ml ≤ MM a p^2 → MM a p^2 ≤ mh → walk n a x y z d ml mh v=0 → 0 ≤ v+∑j∈range (n+1),tm (a+j) p:=by
  have I {P:Prop} [Decidable P] {k:ℕ} (h:(if P then k else 1)=0):P∧k=0:=by split_ifs at h;/-> h✝ : P;  h : k = 0 -/ tauto
  induction n with
  | zero=>
    --> ⊢ ∀ (a : ℕ) (ml mh v : ℝ), a + 0 < 4 → ml ≤ MM a p ^ 2 → MM a p ^ 2 ≤ mh → walk 0 a x y z d ml mh v = 0 → 0 ≤ v + ∑ j ∈ range (0 + 1), tm (a + j) p
    intro a ml mh v ha h1 h2 w
    --> a : ℕ;  ml mh v : ℝ;  ha : a + 0 < 4;  h1 : ml ≤ MM a p ^ 2;  h2 : MM a p ^ 2 ≤ mh
    --> w : walk 0 a x y z d ml mh v = 0
    rw [walk] at w
    obtain ⟨g,w⟩:=I w
    --> g : 0 < ml * pp a (rn a x y z + d) * par a 0 - ZZ a ∨ d < rn a x y z
    have k:=(cell1 (h a ha) (hp a) hd h1 h2 g).1
    --> k : ((ml * pp a (rn a x y z + d) * par a 0 - ZZ a) / if 0 < ml * pp a (rn a x y z + d) * par a 0 - ZZ a then rn a x y z + d else max 0 (rn a x y z - d)) - mh * DD a (max 0 (rn a x y z - d)) (rn a x y z + d) ≤ tm a p
    simp only [↓reduceIte,↓reduceDIte] at w
    --> w : (if 0 < (v + (ml * pp a (rn a x y z + d) * par a 0 - ZZ a) / if 0 < ml * pp a (rn a x y z + d) * par a 0 - ZZ a then rn a x y z + d else max 0 (rn a x y z - d)) - mh * DD a (max 0 (rn a x y z - d)) (rn a x y z + d) then 0 else 1) = 0
    have:=(I w).1
    --> this : 0 < (v + (ml * pp a (rn a x y z + d) * par a 0 - ZZ a) / if 0 < ml * pp a (rn a x y z + d) * par a 0 - ZZ a then rn a x y z + d else max 0 (rn a x y z - d)) - mh * DD a (max 0 (rn a x y z - d)) (rn a x y z + d)
    simp only [zero_add,sum_range_one,add_zero];/-> ⊢ 0 ≤ v + tm a p -/ linarith
  | succ n ih=>
    --> ih : ∀ (a : ℕ) (ml mh v : ℝ), a + n < 4 → ml ≤ MM a p ^ 2 → MM a p ^ 2 ≤ mh → walk n a x y z d ml mh v = 0 → 0 ≤ v + ∑ j ∈ range (n + 1), tm (a + j) p
    --> ⊢ ∀ (a : ℕ) (ml mh v : ℝ), a + (n + 1) < 4 → ml ≤ MM a p ^ 2 → MM a p ^ 2 ≤ mh → walk (n + 1) a x y z d ml mh v = 0 → 0 ≤ v + ∑ j ∈ range (n + 1 + 1), tm (a + j) p
    intro a ml mh v ha h1 h2 w
    --> a : ℕ;  ml mh v : ℝ;  ha : a + (n + 1) < 4;  h1 : ml ≤ MM a p ^ 2;  h2 : MM a p ^ 2 ≤ mh
    --> w : walk (n + 1) a x y z d ml mh v = 0
    rw [walk] at w
    obtain ⟨g,w⟩:=I w
    --> g : 0 < ml * pp a (rn a x y z + d) * par a 0 - ZZ a ∨ d < rn a x y z
    obtain ⟨k,k1,k2⟩:=cell1 (h a (by omega)) (hp a) hd h1 h2 g
    --> k : ((ml * pp a (rn a x y z + d) * par a 0 - ZZ a) / if 0 < ml * pp a (rn a x y z + d) * par a 0 - ZZ a then rn a x y z + d else max 0 (rn a x y z - d)) - mh * DD a (max 0 (rn a x y z - d)) (rn a x y z + d) ≤ tm a p
    --> k1 : ml * (1 - pp a (max 0 (rn a x y z - d))) ≤ MM (a + 1) p ^ 2
    --> k2 : MM (a + 1) p ^ 2 ≤ mh * (1 - pp a (rn a x y z + d))
    simp only [Nat.add_one_ne_zero,↓reduceIte,↓reduceDIte,Nat.add_sub_cancel] at w
    --> w : walk n (a + 1) x y z d (ml * (1 - pp a (max 0 (rn a x y z - d)))) (mh * (1 - pp a (rn a x y z + d))) ((v + (ml * pp a (rn a x y z + d) * par a 0 - ZZ a) / if 0 < ml * pp a (rn a x y z + d) * par a 0 - ZZ a then rn a x y z + d else max 0 (rn a x y z - d)) - mh * DD a (max 0 (rn a x y z - d)) (rn a x y z + d)) = 0
    have:=ih _ _ _ _ (by omega) k1 k2 w
    --> this : 0 ≤ (v + (ml * pp a (rn a x y z + d) * par a 0 - ZZ a) / if 0 < ml * pp a (rn a x y z + d) * par a 0 - ZZ a then rn a x y z + d else max 0 (rn a x y z - d)) - mh * DD a (max 0 (rn a x y z - d)) (rn a x y z + d) + ∑ j ∈ range (n + 1), tm (a + 1 + j) p
    rw [sum_range_succ']
    --> ⊢ 0 ≤ v + (∑ k ∈ range (n + 1), tm (a + (k + 1)) p + tm (a + 0) p)
    simp only [add_zero,show ∀j:ℕ,tm (a+(j+1)) p=tm (a+1+j) p from fun j=>congrArg (tm · p) (by omega)];/-> ⊢ 0 ≤ v + (∑ x ∈ range (n + 1), tm (a + 1 + x) p + tm a p) -/ linarith
def OK (p:Space):Prop:=∃w>0,ee ≤ ∑a∈range 4,tm a p+(∑a∈range 22,ref a 3*softCoulomb (1/√(w+ref a 4)) ‖p-XQ a‖-1/√(2*Real.pi*w))
lemma softA {m r s:ℝ} (hm:0 ≤ m) (hr:0 ≤ r) (h:r ≤ s):softCoulomb m s ≤ softCoulomb m r:=by
  refine mul_le_mul_of_nonneg_left (intervalIntegral.integral_mono hm (Continuous.intervalIntegrable (by fun_prop) _ _) (Continuous.intervalIntegrable (by fun_prop) _ _) fun t=>?_) (by positivity)
  simp only [neg_mul];gcongr
lemma treeB (F:C.Facts) {p:Space} (hp:∀a,p≠XN a) (n:ℕ):∀x y z h:ℝ,0<h → |p 0-x| ≤ h → |p 1-y| ≤ h → |p 2-z| ≤ h → tree n x y z h=0 → OK p:=by
  induction n with
  --> ⊢ ∀ (x y z h : ℝ), 0 < h → |p.ofLp 0 - x| ≤ h → |p.ofLp 1 - y| ≤ h → |p.ofLp 2 - z| ≤ h → tree 0 x y z h = 0 → OK p
  | zero=>intro x y z h _ _ _ _ t;rw [tree] at t;/-> x y z h : ℝ;  a✝³ : 0 < h;  a✝² : |p.ofLp 0 - x| ≤ h;  a✝¹ : |p.ofLp 1 - y| ≤ h;  a✝ : |p.ofLp 2 - z| ≤ h;  t : (if 0 = 0 then 1 else if walk 3 0 x y z (1.7321 * h) 1 1 (scr x y z (1.7321 * h) (ww x y z) - ee) = 0 then 0 else ∑ i ∈ range 2, ∑ j ∈ range 2, ∑ k ∈ range 2, tree (0 - 1) (x + (↑i - 0.5) * h) (y + (↑j - 0.5) * h) (z + (↑k - 0.5) * h) (h / 2)) = 0 -/ simp at t
  | succ n ih=>
    --> ih : ∀ (x y z h : ℝ), 0 < h → |p.ofLp 0 - x| ≤ h → |p.ofLp 1 - y| ≤ h → |p.ofLp 2 - z| ≤ h → tree n x y z h = 0 → OK p
    --> ⊢ ∀ (x y z h : ℝ), 0 < h → |p.ofLp 0 - x| ≤ h → |p.ofLp 1 - y| ≤ h → |p.ofLp 2 - z| ≤ h → tree (n + 1) x y z h = 0 → OK p
    intro x y z h h0 hx hy hz t
    --> x y z h : ℝ;  h0 : 0 < h;  hx : |p.ofLp 0 - x| ≤ h;  hy : |p.ofLp 1 - y| ≤ h;  hz : |p.ofLp 2 - z| ≤ h
    --> t : tree (n + 1) x y z h = 0
    rw [tree] at t
    --> t : (if n + 1 = 0 then 1 else if walk 3 0 x y z (1.7321 * h) 1 1 (scr x y z (1.7321 * h) (ww x y z) - ee) = 0 then 0 else ∑ i ∈ range 2, ∑ j ∈ range 2, ∑ k ∈ range 2, tree (n + 1 - 1) (x + (↑i - 0.5) * h) (y + (↑j - 0.5) * h) (z + (↑k - 0.5) * h) (h / 2)) = 0
    simp only [Nat.add_one_ne_zero,↓reduceIte,↓reduceDIte,Nat.add_sub_cancel] at t
    --> t : (if … then 0 else ∑ x_1 ∈ range 2, ∑ x_2 ∈ range 2, ∑ x_3 ∈ range 2, tree n (x + (↑x_1 - 0.5) * h) (y + (↑x_2 - 0.5) * h) (z + (↑x_3 - 0.5) * h) (h / 2)) = 0
    split_ifs at t with w
    --> w : walk 3 0 x y z (1.7321 * h) 1 1 (scr x y z (1.7321 * h) (ww x y z) - ee) = 0;  t : 0 = 0
    · have d:‖p-!₂[x,y,z]‖ ≤ 1.7321*h:=by
        rw [EuclideanSpace.norm_eq,Real.sqrt_le_left (by positivity),Fin.sum_univ_three]
        --> ⊢ ‖(p - !₂[x, y, z]).ofLp 0‖ ^ 2 + ‖(p - !₂[x, y, z]).ofLp 1‖ ^ 2 + ‖(p - !₂[x, y, z]).ofLp 2‖ ^ 2 ≤ (1.7321 * h) ^ 2
        change |p 0-x|^2+|p 1-y|^2+|p 2-z|^2 ≤ _
        --> ⊢ |p.ofLp 0 - x| ^ 2 + |p.ofLp 1 - y| ^ 2 + |p.ofLp 2 - z| ^ 2 ≤ (1.7321 * h) ^ 2
        grw [hx,hy,hz];/-> ⊢ h ^ 2 + h ^ 2 + h ^ 2 ≤ (1.7321 * h) ^ 2 -/ nlinarith
      have k:=walkB F.1 hp d 3 0 _ _ _ (by omega) (by simp [MM]) (by simp [MM]) w
      --> k : 0 ≤ scr x y z (1.7321 * h) (ww x y z) - ee + ∑ j ∈ range (3 + 1), tm (0 + j) p
      refine ⟨ww x y z,one_div_pos.2 (sum_pos (fun a ha=>?_) (by simp)),?_⟩
      --> a : ℕ;  ha : a ∈ range 4  ⊢ 0 < par a 9 / (1 + par a 10 * rn a x y z ^ 2) + par a 11
      · have g:=F.1 a (mem_range.1 ha)
        --> g : ∀ j < 12, 0 < par a j
        have:=g 9 (by omega);have:=g 10 (by omega);have:=g 11 (by omega);/-> this✝¹ : 0 < par a 9;  this✝ : 0 < par a 10;  this : 0 < par a 11 -/ positivity
      --> ⊢ ee ≤ ∑ a ∈ range 4, tm a p + (∑ a ∈ range 22, ref a 3 * softCoulomb (1 / √(ww x y z + ref a 4)) ‖p - XQ a‖ - 1 / √(2 * Real.pi * ww x y z))
      have s:scr x y z (1.7321*h) (ww x y z) ≤ ∑a∈range 22,ref a 3*softCoulomb (1/√(ww x y z+ref a 4)) ‖p-XQ a‖-1/√(2*Real.pi*ww x y z):=by
        refine sub_le_sub_right (sum_le_sum fun a ha=>mul_le_mul_of_nonneg_left ?_ (F.2.1 a (mem_range.1 ha)).1.le) _
        --> a : ℕ;  ha : a ∈ range 22
        --> ⊢ sf (1 / √(ww x y z + ref a 4)) (rq a x y z + 1.7321 * h) ≤ softCoulomb (1 / √(ww x y z + ref a 4)) ‖p - XQ a‖
        rw [sf,rqE,←softCoulomb_eq_erf _ (by positivity)]
        --> ⊢ softCoulomb (1 / √(ww x y z + ref a 4)) (‖!₂[x, y, z] - XQ a‖ + 1.7321 * h) ≤ …
        exact softA (by positivity) (norm_nonneg _) (by linarith [norm_sub_le_norm_sub_add_norm_sub p !₂[x,y,z] (XQ a)])
      simp only [zero_add,Nat.reduceAdd] at k;/-> k : 0 ≤ scr x y z (1.7321 * h) (ww x y z) - ee + ∑ x ∈ range 4, tm x p -/ linarith
    --> w : ¬walk 3 0 x y z (1.7321 * h) 1 1 (scr x y z (1.7321 * h) (ww x y z) - ee) = 0
    --> t : ∑ x_1 ∈ range 2, ∑ x_2 ∈ range 2, ∑ x_3 ∈ range 2, tree n (x + (↑x_1 - 0.5) * h) (y + (↑x_2 - 0.5) * h) (z + (↑x_3 - 0.5) * h) (h / 2) = 0
    · have s {a b:ℝ} (k:|a-b| ≤ h):∃i∈range 2,|a-(b+((i:ℝ)-0.5)*h)| ≤ h/2:=by
        obtain ⟨_,_⟩:=abs_le.1 k
        --> left✝ : -h ≤ a - b;  right✝ : a - b ≤ h
        rcases le_total a b with l|l
        --> l : a ≤ b
        · refine ⟨0,by simp,abs_le.2 ⟨?_,?_⟩⟩<;>push_cast<;>linarith
        --> l : b ≤ a
        · refine ⟨1,by simp,abs_le.2 ⟨?_,?_⟩⟩<;>push_cast<;>linarith
      obtain ⟨i,hi,a⟩:=s hx;obtain ⟨j,hj,b⟩:=s hy;obtain ⟨k,hk,c⟩:=s hz
      --> i : ℕ;  hi : i ∈ range 2;  a : |p.ofLp 0 - (x + (↑i - 0.5) * h)| ≤ h / 2;  j : ℕ;  hj : j ∈ range 2
      --> b : |p.ofLp 1 - (y + (↑j - 0.5) * h)| ≤ h / 2;  k : ℕ;  hk : k ∈ range 2
      --> c : |p.ofLp 2 - (z + (↑k - 0.5) * h)| ≤ h / 2
      simp only [sum_eq_zero_iff] at t
      --> t : ∀ i ∈ range 2, ∀ i_1 ∈ range 2, ∀ i_2 ∈ range 2, tree n (x + (↑i - 0.5) * h) (y + (↑i_1 - 0.5) * h) (z + (↑i_2 - 0.5) * h) (h / 2) = 0
      refine ih _ _ _ _ (half_pos h0) a b c ?_
      --> ⊢ tree n (x + (↑i - 0.5) * h) (y + (↑j - 0.5) * h) (z + (↑k - 0.5) * h) (h / 2) = 0
      first | exact t i hi j hj k hk | exact t ⟨i,mem_range.1 hi⟩ (mem_univ _) ⟨j,mem_range.1 hj⟩ (mem_univ _) ⟨k,mem_range.1 hk⟩ (mem_univ _)
lemma farB {a} (h:Good a) {p:Space} (hr:15 ≤ ‖p-XN a‖):-ZZ a/15-pp a 15*(par a 0^2/8+1/iv a 15+1) ≤ tm a p:=by
  pars h
  --> this✝⁷ : 0 < par a 0;  this✝⁶ : 0 < par a 1;  this✝⁵ : 0 < par a 2;  this✝⁴ : 0 < par a 4
  --> this✝³ : 0 < par a 5;  this✝² : 0 < par a 6;  this✝¹ : 0 < par a 7;  this✝ : 0 < par a 8
  rw [tmE];generalize ‖p-XN a‖=r at *
  --> r : ℝ;  hr : 15 ≤ r  ⊢ … ≤ (MM a p ^ 2 * pp a r * par a 0 - ZZ a) / r - MM a p ^ 2 * DD a r r
  have r0:0<r:=by linarith
  have:=pp0 a r;have:=pp0 a 15
  --> this✝ : 0 ≤ pp a r;  this : 0 ≤ pp a 15
  have z:0 ≤ ZZ a:=by unfold ZZ;/-> ⊢ 0 ≤ if a = 0 then 5 else if a = 1 then 1 else 2 -/ split_ifs<;>norm_num
  apply sub_le_sub
  --> ⊢ -ZZ a / 15 ≤ (MM a p ^ 2 * pp a r * par a 0 - ZZ a) / r
  · trans -ZZ a/r
    --> ⊢ -ZZ a / 15 ≤ -ZZ a / r
    · simp only [neg_div];/-> ⊢ -(ZZ a / 15) ≤ -(ZZ a / r) -/ gcongr
    --> ⊢ -ZZ a / r ≤ (MM a p ^ 2 * pp a r * par a 0 - ZZ a) / r
    · gcongr;rw [neg_le_sub_iff_le_add];/-> ⊢ ZZ a ≤ MM a p ^ 2 * pp a r * par a 0 + ZZ a -/ exact le_add_of_nonneg_left (by positivity)
  --> ⊢ MM a p ^ 2 * DD a r r ≤ pp a 15 * (par a 0 ^ 2 / 8 + 1 / iv a 15 + 1)
  refine (mul_le_of_le_one_left (by unfold DD iv;positivity) (MM1 a p)).trans ?_
  --> ⊢ DD a r r ≤ pp a 15 * (par a 0 ^ 2 / 8 + 1 / iv a 15 + 1)
  refine mul_le_mul (ppA h (by norm_num) hr) (add_le_add (add_le_add le_rfl (ivA h (by norm_num) hr)) ?_) (by unfold iv;positivity) this
  --> ⊢ 2 * r ^ 2 * pp a r * (par a 1 + 2 * par a 2 * r ^ 2) ^ 2 ≤ 1
  have k:2*r*(par a 1+2*par a 2*r^2) ≤ PP a r:=by
    have:0 ≤ r-15:=by linarith
    have:0 ≤ (r-15+13)*r*par a 1+(r-15+11)*r^3*par a 2:=by positivity
    unfold PP;/-> ⊢ 2 * r * (par a 1 + 2 * par a 2 * r ^ 2) ≤ par a 1 * r ^ 2 + par a 2 * (r ^ 2) ^ 2 -/ linarith
  have k:=pow_le_pow_left₀ (by positivity) k 2
  --> k : (2 * r * (par a 1 + 2 * par a 2 * r ^ 2)) ^ 2 ≤ PP a r ^ 2
  rw [pp,mul_one_div,div_mul_eq_mul_div,div_le_one (by positivity)]
  --> ⊢ 2 * r ^ 2 * (par a 1 + 2 * par a 2 * r ^ 2) ^ 2 ≤ 1 + PP a r ^ 2
  nlinarith only [k,sq_nonneg (PP a r)]
lemma allOK (F:C.Facts) {p:Space} (hp:∀a,p≠XN a):OK p:=by
  by_cases h:∀k,|p k|<20
  --> h : ∀ (k : Fin 3), |p.ofLp k| < 20
  · have s (k):∃i:ℕ,i<64∧|p k-((i:ℝ)-31.5)*0.625| ≤ 0.3125:=by
      obtain ⟨_,_⟩:=abs_lt.1 (h k)
      --> left✝ : -20 < p.ofLp k;  right✝ : p.ofLp k < 20
      have z:0 ≤ p k*1.6+32:=by linarith
      have:=Nat.floor_le z;have:=Nat.lt_floor_add_one (p k*1.6+32)
      --> this✝ : ↑⌊p.ofLp k * 1.6 + 32⌋₊ ≤ p.ofLp k * 1.6 + 32
      --> this : p.ofLp k * 1.6 + 32 < ↑⌊p.ofLp k * 1.6 + 32⌋₊ + 1
      exact ⟨_,(Nat.floor_lt z).2 (by push_cast;linarith),abs_le.2 ⟨by linarith,by linarith⟩⟩
    choose i a b using s
    --> i : Fin 3 → ℕ;  a : ∀ (k : Fin 3), i k < 64
    --> b : ∀ (k : Fin 3), |p.ofLp k - (↑(i k) - 31.5) * 0.625| ≤ 0.3125
    exact treeB F hp 22 _ _ _ _ (by norm_num) (b 0) (b 1) (b 2) (F.2.2.2.2.1 _ (a 0) _ (a 1) _ (a 2))
  --> h : ¬∀ (k : Fin 3), |p.ofLp k| < 20
  push Not at h
  --> h : ∃ k, 20 ≤ |p.ofLp k|
  obtain ⟨k,h⟩:=h
  --> k : Fin 3;  h : 20 ≤ |p.ofLp k|
  have r (a):15 ≤ ‖p-XN a‖:=by
    have x:|XN a k| ≤ 5:=by fin_cases k<;>simp [XN,XX]<;>split_ifs<;>norm_num [abs_le]
    have y:|p k-XN a k| ≤ ‖p-XN a‖:=PiLp.norm_apply_le (p-XN a) k
    linarith [abs_sub_abs_le_abs_sub (p k) (XN a k)]
  have a:=F.2.2.1.trans (sum_le_sum fun a ha=>farB (F.1 a (mem_range.1 ha)) (r a))
  --> a : ee + 0.1 ≤ ∑ i ∈ range 4, tm i p
  have b:0 ≤ ∑a∈range 22,ref a 3*softCoulomb (1/√(100+ref a 4)) ‖p-XQ a‖:=sum_nonneg fun a ha=>mul_nonneg (F.2.1 a (mem_range.1 ha)).1.le (softCoulomb_nonneg (by positivity) _)
  have c:1/√(2*Real.pi*100) ≤ 1/10:=one_div_le_one_div_of_le (by norm_num) (Real.le_sqrt_of_sq_le (by linarith [Real.pi_gt_three]))
  exact ⟨100,by norm_num,by linarith⟩
lemma potB (F:C.Facts):∀ᵐ x:Config 9,9*ee-JJ+NR+∑i,-WW (x i) ≤ (molecule 9 5 nuclei).potential x:=by
  have n:∀ᵐ x:Config 9,∀i a,x i≠XN a:=ae_all_iff.2 fun i=>ae_all_iff.2 fun a=>ae_particle (volume.ae_ne (XN a)) i
  filter_upwards [n,ae_distinct] with x n d
  --> x : Config 9;  n : ∀ (i : Fin 9) (a : ℕ), x i ≠ XN a;  d : ∀ (i j : Fin 9), i ≠ j → x i ≠ x j
  choose w w0 k using fun i=>allOK F (n i)
  --> w : Fin 9 → ℝ;  w0 : ∀ (i : Fin 9), w i > 0
  --> k : ∀ (i : Fin 9), ee ≤ ∑ a ∈ range 4, tm a (x i) + (∑ a ∈ range 22, ref a 3 * softCoulomb (1 / √(w i + ref a 4)) ‖x i - XQ a‖ - 1 / √(2 * Real.pi * w i))
  have o:=(onsager_clouds x w0 (range 22) (ref · 3) XQ (v:=(ref · 4)) fun a ha=>(F.2.1 a (mem_range.1 ha)).2).trans (sum_le_sum fun i _=>sum_le_sum fun j hj=>softCoulomb_le _ (norm_pos_iff.2 (sub_ne_zero.2 (d i j (mem_Iio.1 hj).ne'))))
  --> o : ∑ i, (∑ a ∈ range 22, ref a 3 * softCoulomb (1 / √(w i + ref a 4)) ‖x i - XQ a‖ - 1 / √(2 * Real.pi * w i)) - (∑ a ∈ range 22, ∑ b ∈ range 22, ref a 3 * softCoulomb (1 / √(ref a 4 + ref b 4)) ‖XQ a - XQ b‖ * ref b 3) / 2 ≤ ∑ i, ∑ i_1 < i, 1 / ‖x i - x i_1‖
  have e (a b):‖XQ a-XQ b‖^2=∑k∈range 3,(ref a k-ref b k)^2:=by simp [EuclideanSpace.norm_sq_eq,XQ,Fin.sum_univ_three,sum_range_succ]
  have j:(∑a∈range 22,∑b∈range 22,ref a 3*softCoulomb (1/√(ref a 4+ref b 4)) ‖XQ a-XQ b‖*ref b 3)/2=JJ:=by simp only [softCoulomb_eq_boys,e];/-> ⊢ (∑ x ∈ range 22, ∑ x_1 ∈ range 22, ref x 3 * (2 * (1 / √(ref x 4 + ref x_1 4)) / √Real.pi * boys 0 ((1 / √(ref x 4 + ref x_1 4)) ^ 2 * ∑ k ∈ range 3, (ref x k - ref x_1 k) ^ 2)) * ref x_1 3) / 2 = JJ -/ rfl
  have s:=sum_le_sum fun i (_:i∈univ)=>k i
  --> s : ∑ i, ee ≤ ∑ i, (∑ a ∈ range 4, tm a (x i) + (∑ a ∈ range 22, ref a 3 * softCoulomb (1 / √(w i + ref a 4)) ‖x i - XQ a‖ - 1 / √(2 * Real.pi * w i)))
  simp only [molecule,nr_eq]
  --> ⊢ 9 * ee - JJ + NR + ∑ i, -WW (x i) ≤ coulomb nuclei x + NR
  simp only [coulomb,nuc_eq,sum_nucleiOf,WW,tm,XN,sum_add_distrib,sum_sub_distrib,sum_neg_distrib,sum_const,card_univ,Fintype.card_fin,nsmul_eq_mul,Nat.cast_ofNat] at s o ⊢
  --> s : 9 * ee ≤ ∑ x_1, ∑ x_2 ∈ range 4, wa x_2 (x x_1) * MM x_2 (x x_1) ^ 2 - ∑ x_1, ∑ x_2 ∈ range 4, ZZ x_2 / ‖x x_1 - !₂[XX x_2 0, XX x_2 1, XX x_2 2]‖ + (∑ x_1, ∑ a ∈ range 22, ref a 3 * softCoulomb (1 / √(w x_1 + ref a 4)) ‖x x_1 - XQ a‖ - ∑ x, 1 / √(2 * Real.pi * w x))
  --> o : ∑ x_1, ∑ a ∈ range 22, ref a 3 * softCoulomb (1 / √(w x_1 + ref a 4)) ‖x x_1 - XQ a‖ - ∑ x, 1 / √(2 * Real.pi * w x) - … ≤ ∑ i, ∑ i_1 < i, 1 / ‖x i - x i_1‖
  --> ⊢ 9 * ee - JJ + NR + -∑ x_1, ∑ a ∈ range 4, wa a (x x_1) * MM a (x x_1) ^ 2 ≤ ∑ x_1, ∑ j < x_1, 1 / ‖x x_1 - x j‖ - ∑ x_1, ∑ x_2 ∈ range 4, ZZ x_2 / ‖x x_1 - !₂[XX x_2 0, XX x_2 1, XX x_2 2]‖ + NR
  linarith
theorem lowerB (F:C.Facts):Claim (-38.8871):=by
  refine F.2.2.2.1.trans ((regular_molecule 9 5 nuclei).le_groundEnergy_iff_states.2 ?_)
  --> ⊢ ∀ (ψ : (Fin 9 → Space) → ℝ), (molecule 9 5 nuclei).IsState ψ → 9 * ee - JJ + NR - 2 * ∑ a ∈ range 4, dd a ≤ (molecule 9 5 nuclei).energy ψ
  rintro u ⟨s,c,p,n⟩
  --> u : (Fin 9 → Space) → ℝ;  s : ContDiff ℝ (↑⊤) u;  c : HasCompactSupport u
  --> p : (molecule 9 5 nuclei).Allowed u;  n : ∫ (x : Fin 9 → Space), u x ^ 2 = 1
  --> ⊢ 9 * ee - JJ + NR - 2 * ∑ a ∈ range 4, dd a ≤ (molecule 9 5 nuclei).energy u
  have t:Test u:=⟨s,c⟩
  have w:=WW_w F.1
  --> w : Weight WW
  have v:=(regular_molecule 9 5 nuclei).weight
  --> v : Weight (molecule 9 5 nuclei).potential
  have d (a):0 ≤ dd a:=le_max_left _ _
  have f (s):=filling_squares (f:=fun a x=>ff a x*ch a x*MM a x) s (show 5 ≤ 9 by omega) p t (by fun_prop) (fun a ha=>by have:=ff_t (F.1 a (mem_range.1 ha));fun_prop) (fun a _=>d a) (oneB F.1)
  --> f : ∀ (s : ℕ), (↑(spinCount 9 5 s) * 0 - ∑ a ∈ range 4, dd a * ∫ (y : Space), (ff a y * ch a y * MM a y) ^ 2) * ∫ (x : Config 9), u x ^ 2 ≤ ∑ i with spin 5 i = s, ((∫ (x : Config 9), gradSqOf i u x) / 2 + ∫ (x : Config 9), -WW (x i) * u x ^ 2)
  have k:=add_spins (f 0) (f 1)
  --> k : ((↑(spinCount 9 5 0) * 0 - ∑ a ∈ range 4, dd a * ∫ (y : Space), (ff a y * ch a y * MM a y) ^ 2) * ∫ (x : Config 9), u x ^ 2) + (↑(spinCount 9 5 1) * 0 - ∑ a ∈ range 4, dd a * ∫ (y : Space), (ff a y * ch a y * MM a y) ^ 2) * ∫ (x : Config 9), u x ^ 2 ≤ ∑ i, ((∫ (x : Config 9), gradSqOf i u x) / 2 + ∫ (x : Config 9), -WW (x i) * u x ^ 2)
  have b:∑a∈range 4,dd a*∫x,(ff a x*ch a x*MM a x)^2 ≤ ∑a∈range 4,dd a:=by
    refine sum_le_sum fun a ha=>mul_le_of_le_one_right (d a) ?_
    --> a : ℕ;  ha : a ∈ range 4  ⊢ ∫ (x : Space), (ff a x * ch a x * MM a x) ^ 2 ≤ 1
    have g:=F.1 a (mem_range.1 ha)
    --> g : ∀ j < 12, 0 < par a j
    have:=ff_t g
    --> this : Trial (ff a)
    have e:∫x,ff a x^2=1:=by simpa using fm g 0
    rw [←e]
    --> ⊢ ∫ (x : Space), (ff a x * ch a x * MM a x) ^ 2 ≤ ∫ (x : Space), ff a x ^ 2
    refine integral_mono (by fun_prop) (by fun_prop) fun x=>?_
    --> x : Space  ⊢ (ff a x * ch a x * MM a x) ^ 2 ≤ ff a x ^ 2
    simp only [mul_pow];grw [MM1,ch2,pp1];/-> ⊢ ff a x ^ 2 * 1 * 1 ≤ ff a x ^ 2 -/ simp
  have I (i):Integrable fun x:Config 9=> -WW (x i)*u x^2:=by fun_prop
  have J:=integrable_finsetSum univ fun i _=>I i
  --> J : Integrable (fun a => ∑ i, -WW (a i) * u a ^ 2) volume
  have m:∫x,((9*ee-JJ+NR)*u x^2+∑i,-WW (x i)*u x^2) ≤ ∫x,(molecule 9 5 nuclei).potential x*u x^2:=by
    refine integral_mono_ae (Integrable.add (by fun_prop) J) (by fun_prop) ?_
    --> ⊢ (fun x => …) ≤ᵐ[volume] fun x => …
    filter_upwards [potB F] with x h
    --> x : Fin 9 → Space;  h : 9 * ee - JJ + NR + ∑ i, -WW (x i) ≤ (molecule 9 5 nuclei).potential x
    --> ⊢ (9 * ee - JJ + NR) * u x ^ 2 + ∑ i, -WW (x i) * u x ^ 2 ≤ (molecule 9 5 nuclei).potential x * u x ^ 2
    rw [←sum_mul,←add_mul];/-> ⊢ (9 * ee - JJ + NR + ∑ i, -WW (x i)) * u x ^ 2 ≤ (molecule 9 5 nuclei).potential x * u x ^ 2 -/ gcongr
  rw [integral_add (by fun_prop) J,integral_const_mul,integral_finsetSum _ fun i _=>I i,n] at m
  --> m : (9 * ee - JJ + NR) * 1 + ∑ i, ∫ (a : Config 9), -WW (a i) * u a ^ 2 ≤ …
  rw [energy_eq v t.trial]
  --> ⊢ … ≤ ∑ i, (∫ (x : Config 9), gradSqOf i u x) / (2 * (molecule 9 5 nuclei).mass i) + ∫ (x : Fin 9 → Space), (molecule 9 5 nuclei).potential x * u x ^ 2
  simp only [show ∀i,(molecule 9 5 nuclei).mass i=1 from fun _=>rfl,n,mul_one,mul_zero,sum_add_distrib] at k ⊢
  --> k : (0 - …) + (0 - …) ≤ ∑ x, (∫ (x_1 : Config 9), gradSqOf x u x_1) / 2 + ∑ x, ∫ (x_1 : Config 9), -WW (x_1 x) * u x_1 ^ 2
  --> ⊢ … ≤ ∑ x, (∫ (x_1 : Config 9), gradSqOf x u x_1) / 2 + …
  linarith
end
end

-- Module Main
theorem Facts.U (h : _root_.Facts) : U.Facts :=
  ⟨h.1, h.2.1, h.2.2.1, trivial⟩
theorem Facts.C (h : _root_.Facts) : C.Facts :=
  ⟨h.2.2.2.1, h.2.2.2.2.1, h.2.2.2.2.2.1, h.2.2.2.2.2.2.1, h.2.2.2.2.2.2.2.1, trivial⟩
section
theorem main : Facts → Claim (-38.8871) ∧ ¬Claim (-30.54526) :=
  fun h => ⟨lowerB h.C,not_le.2 (upperB h.U)⟩
end
```
